# BeLiH₂⁺: ³Δ: bounds proved in Lean

## Problem

I want rigorous lower and upper bounds on the lowest energy, in hartree, of the cluster BeLiH₂⁺, among states with the symmetry ³Δ (total spin 1, orbital angular momentum ±2 about the axis). The Hamiltonian is the nonrelativistic Coulomb one, with fixed point nuclei, and the energy includes their repulsion. The Lean file below gives their positions in bohr.

## Result

The exact value is between -71.0292 and 6.6670.

## The claim in Lean 4

```lean
import Mathlib

open MeasureTheory

abbrev Space := EuclideanSpace ℝ (Fin 3)

/-- `N` quantum particles: their masses, their potential energy, and a condition on their wave function. -/
structure Particles (N : ℕ) where
  mass : Fin N → ℝ
  potential : (Fin N → Space) → ℝ
  Allowed : ((Fin N → Space) → ℝ) → Prop

def Particles.IsState {N : ℕ} (S : Particles N) (ψ : (Fin N → Space) → ℝ) : Prop :=
  ContDiff ℝ (⊤ : ℕ∞) ψ ∧ HasCompactSupport ψ ∧ S.Allowed ψ ∧ ∫ x, ψ x ^ 2 = 1

noncomputable def kinetic {N : ℕ} (mass : Fin N → ℝ) (ψ : (Fin N → Space) → ℝ)
    (x : Fin N → Space) : ℝ :=
  ∑ i, ∑ k, fderiv ℝ ψ x (Pi.single i (EuclideanSpace.single k 1)) ^ 2 / (2 * mass i)

noncomputable def Particles.energy {N : ℕ} (S : Particles N) (ψ : (Fin N → Space) → ℝ) : ℝ :=
  ∫ x, (kinetic S.mass ψ x + S.potential x * ψ x ^ 2)

noncomputable def Particles.groundEnergy {N : ℕ} (S : Particles N) : ℝ :=
  sInf (S.energy '' {ψ | S.IsState ψ})

/-- The Pauli principle for electrons, of which the first `up` have spin up and the rest spin down. -/
def Pauli {N : ℕ} (up : ℕ) (ψ : (Fin N → Space) → ℝ) : Prop :=
  ∀ i j : Fin N, i ≠ j → (i.val < up ↔ j.val < up) → ∀ x, ψ (x ∘ Equiv.swap i j) = -ψ x

/-- The Coulomb energy of electrons at `x`, among nuclei given as (charge, position). -/
noncomputable def coulomb {N : ℕ} (nuclei : List (ℝ × Space)) (x : Fin N → Space) : ℝ :=
  ∑ i, ((∑ j ∈ Finset.Iio i, 1 / ‖x i - x j‖) - (nuclei.map fun n => n.1 / ‖x i - n.2‖).sum)

/-- The Coulomb repulsion of the nuclei, with each pair counted once. -/
noncomputable def nuclearRepulsion : List (ℝ × Space) → ℝ
  | [] => 0
  | n :: rest => (rest.map fun m => n.1 * m.1 / ‖n.2 - m.2‖).sum + nuclearRepulsion rest

/-- `N` electrons, `up` of them with spin up, among fixed nuclei. -/
noncomputable def molecule (N up : ℕ) (nuclei : List (ℝ × Space)) : Particles N where
  mass _ := 1
  potential x := coulomb nuclei x + nuclearRepulsion nuclei
  Allowed := Pauli up

/-- The same particles, with a further condition on their wave function. -/
def Particles.restrict {N : ℕ} (S : Particles N) (P : ((Fin N → Space) → ℝ) → Prop) : Particles N :=
  { S with Allowed := fun ψ => S.Allowed ψ ∧ P ψ }

/-- The same particles, with `V` added to their potential energy. -/
def Particles.perturb {N : ℕ} (S : Particles N) (V : (Fin N → Space) → ℝ) : Particles N :=
  { S with potential := fun x => S.potential x + V x }

/-- The energy levels, by the min-max principle. They are counted from 0, with multiplicity. -/
noncomputable def Particles.level {N : ℕ} (S : Particles N) (k : ℕ) : ℝ :=
  sInf {E | ∃ ψ : Fin (k + 1) → (Fin N → Space) → ℝ, ∀ c : Fin (k + 1) → ℝ, ∑ a, c a ^ 2 = 1 →
    S.IsState (∑ a, c a • ψ a) ∧ S.energy (∑ a, c a • ψ a) ≤ E}

noncomputable def mean {N : ℕ} (f ψ : (Fin N → Space) → ℝ) : ℝ :=
  ∫ x, f x * ψ x ^ 2

/-- The value of `A` in the ground state, or its least value if there are several: the lower limit of
`A ψ` as the energy of `ψ` tends to the lowest. -/
noncomputable def Particles.groundValue {N : ℕ} (S : Particles N) (A : ((Fin N → Space) → ℝ) → ℝ) : ℝ :=
  sSup {a | ∃ ε > 0, ∀ ψ, S.IsState ψ → S.energy ψ ≤ S.groundEnergy + ε → a ≤ A ψ}

/-- Fock's condition that the spin can't be raised. With `Pauli up`, it makes the total spin exactly `up - N / 2`. -/
def PureSpin {N : ℕ} (up : ℕ) (ψ : (Fin N → Space) → ℝ) : Prop :=
  ∀ j : Fin N, up ≤ j.val → ∀ x, ψ x = ∑ i : Fin N with i.val < up, ψ (x ∘ Equiv.swap i j)

noncomputable def rotateAboutZ (θ : ℝ) (r : Space) : Space :=
  !₂[Real.cos θ * r 0 - Real.sin θ * r 1, Real.sin θ * r 0 + Real.cos θ * r 1, r 2]

/-- `ψ` combines only the total orbital angular momenta `m` and `-m` about the z axis. -/
def HasAxialMomentum {N : ℕ} (m : ℕ) (ψ : (Fin N → Space) → ℝ) : Prop :=
  ∀ θ x, ψ (rotateAboutZ θ ∘ x) + ψ (rotateAboutZ (-θ) ∘ x) = 2 * Real.cos (m * θ) * ψ x

noncomputable def nuclei : List (ℝ × Space) :=
  [(4, !₂[0, 0, -1.976]), (3, !₂[0, 0, 3.916]), (1, !₂[0, 0, -4.449]),
   (1, !₂[0, 0, 0.604])]

noncomputable def states : Particles 8 :=
  (molecule 8 5 nuclei).restrict fun ψ =>
    PureSpin 5 ψ ∧
    HasAxialMomentum 2 ψ

noncomputable def quantity : ℝ :=
  states.groundEnergy

def Claim (bound : ℝ) : Prop :=
  bound ≤ quantity
```

## Numerical facts

These assertions were checked in ball arithmetic. The proof assumes them, as the proposition `Facts` about exact real numbers, with their definitions in the namespace `Numerics`. A body of `...` stands for an array in the certificate.

```python
bits=64
def P(a:Nat)->Real:
    return -1.976 if a==0 else 3.916 if a==1 else -4.449 if a==2 else 0.604
def Z(a:Nat)->Real:
    return 4 if a==0 else 3 if a==1 else 1
def w(a:Nat)->Real:
    return 0 if a==0 else -5.059 if a==1 else -2.135 if a==2 else -1.623
def D(i:Nat,j:Nat,a:Nat)->Real:
    return abs((real(i)+0.5)/500-12-P(a))
def lo(i:Nat,j:Nat,a:Nat)->Real:
    return sqrt(max(D(i,j,a)-0.00101,0)**2+(real(j)/500)**2)
def hi(i:Nat,j:Nat,a:Nat)->Real:
    return sqrt((D(i,j,a)+0.00101)**2+((real(j)+1)/500)**2)
def tm(n:Real,l:Real,h:Real)->Real:
    return n/h if 0<=n else n/l
def nu(i:Nat,j:Nat,a:Nat)->Real:
    h=hi(i,j,a)
    return 4.0010/sum(1 if b==a else exp(w(b)-w(a)+4.0010*(h-lo(i,j,b))) for b in range(4))-Z(a)
assert all(all(0<lo(i,j,a) or 0<=nu(i,j,a) for a in range(4)) and 4.0010**2/2-9.7120<=sum(tm(nu(i,j,a),lo(i,j,a),hi(i,j,a)) for a in range(4)) for i in range(12000) for j in range(3750))
```

## Proof

Comments that start with `-->` or `/->` are Lean's own output: what is new in the first goal and its hypotheses before the next tactic, apart from very long entries. In them, … is a subterm that hasn't changed since that goal or hypothesis was last shown.

```lean
noncomputable section
open Numerics Finset Filter Topology
set_option maxHeartbeats 4000000
def ee (a:ℕ) (s:ℝ) := Real.exp (w a-4.0010*s)
lemma ep (s:ℕ→ℝ) : 0<∑ a∈range 4,ee a (s a) := sum_pos (fun _ _=>Real.exp_pos _) (by simp)
lemma zp (a) : 0≤Z a := by unfold Z; split_ifs <;> norm_num
lemma box (F:Facts) (z r:ℝ) (hr:0≤r) (s:ℕ→ℝ) (sp:∀a,0<s a) (hs:∀a,s a=√((z-P a)^2+r^2)) :
  4.0010^2/2-9.7120≤∑ a∈range 4,(4.0010*ee a (s a)/(∑ b∈range 4,ee b (s b))-Z a)/s a := by
 have pp:=ep s
 --> pp : 0 < ∑ a ∈ range 4, ee a (s a)
 by_cases h: -12≤z ∧ z<12 ∧ r<7.5
 --> h : -12 ≤ z ∧ z < 12 ∧ r < 7.5
 · obtain ⟨h1,h2,h3⟩:=h
   --> h1 : -12 ≤ z;  h2 : z < 12;  h3 : r < 7.5
   have fl (t:ℝ) (h:0≤t) : ∃i:ℕ,i≤t ∧ t < i + 1 := ⟨_,Nat.floor_le h,Nat.lt_floor_add_one t⟩
   obtain ⟨i,i1,i2⟩:=fl ((z+12)*500) (by linarith)
   --> i : ℕ;  i1 : ↑i ≤ (z + 12) * 500;  i2 : (z + 12) * 500 < ↑i + 1
   obtain ⟨j,j1,j2⟩:=fl (r*500) (by linarith)
   --> j : ℕ;  j1 : ↑j ≤ r * 500;  j2 : r * 500 < ↑j + 1
   have I:i<12000 := by rify; /-> ⊢ ↑i < 12000 -/ linarith
   have J:j<3750 := by rify; /-> ⊢ ↑j < 3750 -/ linarith
   obtain ⟨f,g⟩:=F.1 i (by simpa using I) j (by simpa using J)
   --> f : ∀ a < 4, 0 < lo i j a ∨ 0 ≤ nu i j a
   --> g : 4.0010 ^ 2 / 2 - 9.7120 ≤ ∑ a ∈ range 4, tm (nu i j a) (lo i j a) (hi i j a)
   refine le_trans g (sum_le_sum fun a ha=>?_)
   --> a : ℕ;  ha : a ∈ range 4
   --> ⊢ tm (nu i j a) (lo i j a) (hi i j a) ≤ (4.0010 * ee a (s a) / ∑ b ∈ range 4, ee b (s b) - Z a) / s a
   have d (b) : |(|z-P b|-D i j b)|≤0.00101 :=
    (abs_abs_sub_abs_le_abs_sub _ _).trans (abs_le.2 ⟨by linarith,by linarith⟩)
   have l (b) : lo i j b≤ s b := by
    rw [hs,lo,←sq_abs (z-_)]
    --> ⊢ √(max (D i j b - 101e-5) 0 ^ 2 + (↑j / 500) ^ 2) ≤ √(|z - P b| ^ 2 + r ^ 2)
    gcongr
    --> ⊢ max (D i j b - 101e-5) 0 ≤ |z - P b|
    · exact max_le (by linarith [(abs_le.1 (d b)).1]) (abs_nonneg _)
    --> ⊢ ↑j / 500 ≤ r
    · linarith
   have u : s a≤hi i j a := by
    rw [hs,hi,←sq_abs (z-_)]
    --> ⊢ √(|z - P a| ^ 2 + r ^ 2) ≤ √((D i j a + 101e-5) ^ 2 + ((↑j + 1) / 500) ^ 2)
    gcongr <;> linarith [(abs_le.1 (d a)).2]
   have n : nu i j a≤4.0010*ee a (s a)/(∑ b∈range 4,ee b (s b))-Z a := by
    rw [←div_div_eq_mul_div]
    --> ⊢ nu i j a ≤ 4.0010 / ((∑ b ∈ range 4, ee b (s b)) / ee a (s a)) - Z a
    refine sub_le_sub_right (div_le_div_of_nonneg_left (by norm_num) (div_pos pp (Real.exp_pos _)) ?_) _
    --> ⊢ (∑ a ∈ range 4, ee a (s a)) / Real.exp (w a - 4.0010 * s a) ≤ ∑ b ∈ range 4, if b = a then 1 else Real.exp (w b - w a + 4.0010 * (hi i j a - lo i j b))
    rw [sum_div]
    --> ⊢ ∑ i ∈ range 4, ee i (s i) / Real.exp (w a - 4.0010 * s a) ≤ …
    refine sum_le_sum fun b _=>?_
    --> b : ℕ;  x✝ : b ∈ range 4  ⊢ ee b (s b) / Real.exp (w a - 4.0010 * s a) ≤ …
    simp only [ee,←Real.exp_sub]
    --> ⊢ Real.exp (w b - 4.0010 * s b - (w a - 4.0010 * s a)) ≤ …
    split_ifs with e
    --> e : b = a  ⊢ Real.exp (w b - 4.0010 * s b - (w a - 4.0010 * s a)) ≤ 1
    · simp [e]
    --> e : ¬b = a
    --> ⊢ Real.exp (w b - 4.0010 * s b - (w a - 4.0010 * s a)) ≤ Real.exp (w b - w a + 4.0010 * (hi i j a - lo i j b))
    · exact Real.exp_le_exp.2 (by linarith [l b])
   refine le_trans ?_ (div_le_div_of_nonneg_right n (sp a).le)
   --> ⊢ tm (nu i j a) (lo i j a) (hi i j a) ≤ nu i j a / s a
   unfold tm
   --> ⊢ (if 0 ≤ nu i j a then nu i j a / hi i j a else nu i j a / lo i j a) ≤ nu i j a / s a
   split_ifs with e
   --> e : 0 ≤ nu i j a  ⊢ nu i j a / hi i j a ≤ nu i j a / s a
   · exact div_le_div_of_nonneg_left e (sp a) u
   --> e : ¬0 ≤ nu i j a  ⊢ nu i j a / lo i j a ≤ nu i j a / s a
   · rw [div_le_div_iff₀ ((f a (by simpa using ha)).resolve_right e) (sp a)]
     --> ⊢ nu i j a * s a ≤ nu i j a * lo i j a
     nlinarith [l a]
 --> h : ¬(-12 ≤ z ∧ z < 12 ∧ r < 7.5)
 · refine le_trans (b:=∑ a∈range 4,-Z a/7.5) (by norm_num [sum_range_succ,Z]) (sum_le_sum fun a _=>?_)
   --> a : ℕ;  x✝ : a ∈ range 4
   --> ⊢ -Z a / 7.5 ≤ (4.0010 * ee a (s a) / ∑ b ∈ range 4, ee b (s b) - Z a) / s a
   have b : -4.5≤P a ∧ P a≤4.5 := by unfold P; /-> ⊢ (-4.5 ≤ if a = 0 then -1.976 else if a = 1 then 3.916 else if a = 2 then -4.449 else 0.604) ∧ (if a = 0 then -1.976 else if a = 1 then 3.916 else if a = 2 then -4.449 else 0.604) ≤ 4.5 -/ split_ifs <;> norm_num
   have l : 7.5≤ s a := by
    rw [hs]; apply Real.le_sqrt_of_sq_le
    --> ⊢ 7.5 ^ 2 ≤ (z - P a) ^ 2 + r ^ 2
    by_contra c
    --> c : ¬7.5 ^ 2 ≤ (z - P a) ^ 2 + r ^ 2  ⊢ False
    have := abs_lt_of_sq_lt_sq' (a:=z-P a) (b:=7.5) (by nlinarith) (by norm_num)
    --> this : -7.5 < z - P a ∧ z - P a < 7.5
    exact h ⟨by linarith,by linarith,by nlinarith [sq_nonneg (z-P a)]⟩
   have : 0≤4.0010*ee a (s a)/(∑ b∈range 4,ee b (s b)) := by unfold ee; /-> ⊢ 0 ≤ 4.0010 * Real.exp (w a - 4.0010 * s a) / ∑ b ∈ range 4, Real.exp (w b - 4.0010 * s b) -/ positivity
   rw [div_le_div_iff₀ (by norm_num) (sp a)]
   --> ⊢ -Z a * s a ≤ (4.0010 * ee a (s a) / ∑ b ∈ range 4, ee b (s b) - Z a) * 7.5
   nlinarith [zp a]
abbrev X := Fin 8→Space
instance : (volume:Measure X).IsAddHaarMeasure := Measure.pi.isAddHaarMeasure _
def vv (i:Fin 8) (k:Fin 3) : X := Pi.single i (EuclideanSpace.single k 1)
section
variable {f:X→ℝ} (c:ContDiff ℝ 1 f) (h:HasCompactSupport f)
include c h
lemma i0 {g:X→ℝ} (d:Continuous g) : Integrable fun x=>g x*f x^2 :=
 (d.mul (c.continuous.pow 2)).integrable_of_hasCompactSupport (h.mono (by intro x; simp; try tauto))
lemma i1 (v:X) : Integrable fun x=>fderiv ℝ f x v^2 := by
 have := c.continuous_fderiv one_ne_zero
 --> this : Continuous (fderiv ℝ f)
 exact Continuous.integrable_of_hasCompactSupport (by fun_prop) ((h.fderiv_apply ℝ v).mono (by intro x; /-> x : X  ⊢ (x ∈ Function.support fun x => (fderiv ℝ f x) v ^ 2) → x ∈ Function.support fun x => (fderiv ℝ f x) v -/ simp))
lemma ik : Integrable (kinetic (fun _=>1) f) :=
 integrable_finset_sum _ fun _ _=>integrable_finset_sum _ fun _ _=>(i1 c h _).div_const _
lemma ibp (v:X) {G B:X→ℝ} (g:ContDiff ℝ 1 G) (b:∀x,HasLineDerivAt ℝ G (B x+G x^2) x v) :
  Integrable (fun x=>fderiv ℝ f x v^2-B x*f x^2) ∧ 0≤∫ x,fderiv ℝ f x v^2-B x*f x^2 := by
 have gd:=g.differentiable one_ne_zero
 --> gd : Differentiable ℝ G
 have fd:=c.differentiable one_ne_zero
 --> fd : Differentiable ℝ f
 have gc:=g.continuous_fderiv one_ne_zero
 --> gc : Continuous (fderiv ℝ G)
 have fc:=c.continuous_fderiv one_ne_zero
 --> fc : Continuous (fderiv ℝ f)
 have e (x) : B x=fderiv ℝ G x v-G x^2 := by linarith [(b x).unique ((gd x).hasFDerivAt.hasLineDerivAt v)]
 simp only [e]
 --> ⊢ Integrable (fun x => (fderiv ℝ f x) v ^ 2 - ((fderiv ℝ G x) v - G x ^ 2) * f x ^ 2) volume ∧ 0 ≤ ∫ (x : X), (fderiv ℝ f x) v ^ 2 - ((fderiv ℝ G x) v - G x ^ 2) * f x ^ 2
 have A:=(i1 c h v).sub (i0 c h (g:=fun x=>fderiv ℝ G x v-G x^2) (by fun_prop))
 --> A : Integrable ((fun x => (fderiv ℝ f x) v ^ 2) - fun x => ((fderiv ℝ G x) v - G x ^ 2) * f x ^ 2) volume
 have C:=i0 c h (g:=fun x=>fderiv ℝ G x v) (by fun_prop)
 --> C : Integrable (fun x => (fderiv ℝ G x) v * f x ^ 2) volume
 have q (x) : fderiv ℝ (fun x=>f x^2) x v=2*f x*fderiv ℝ f x v := by
  rw [((fd x).hasFDerivAt.pow 2).fderiv]; /-> ⊢ ((2 • f x ^ (2 - 1)) • fderiv ℝ f x) v = 2 * f x * (fderiv ℝ f x) v -/ simp
 have D:Integrable fun x=>G x*fderiv ℝ (fun x=>f x^2) x v := by
  simp only [q]
  --> ⊢ Integrable (fun x => G x * (2 * f x * (fderiv ℝ f x) v)) volume
  exact Continuous.integrable_of_hasCompactSupport (by fun_prop) (h.mono (by intro x; simp; /-> x : X  ⊢ ¬G x = 0 → ¬f x = 0 → ¬(fderiv ℝ f x) v = 0 → ¬f x = 0 -/ tauto))
 have E:=integral_mul_fderiv_eq_neg_fderiv_mul_of_integrable C D (i0 c h g.continuous) (by intros; fun_prop) (by intros; /-> a✝ : x✝ ∈ tsupport G  ⊢ DifferentiableAt ℝ (fun x => f x ^ 2) x✝ -/ fun_prop)
 --> E : ∫ (x : X), G x * (fderiv ℝ (fun x => f x ^ 2) x) v = -∫ (x : X), (fderiv ℝ G x) v * f x ^ 2
 refine ⟨A,le_trans ?_ (integral_mono (C.add D).neg A fun x=>?_)⟩
 --> ⊢ 0 ≤ ∫ (x : X), (-((fun x => (fderiv ℝ G x) v * f x ^ 2) + fun x => G x * (fderiv ℝ (fun x => f x ^ 2) x) v)) x
 · rw [integral_neg',integral_add' C D]; /-> ⊢ 0 ≤ -((∫ (a : X), (fderiv ℝ G a) v * f a ^ 2) + ∫ (a : X), G a * (fderiv ℝ (fun x => f x ^ 2) a) v) -/ linarith
 --> x : X
 --> ⊢ (-((fun x => (fderiv ℝ G x) v * f x ^ 2) + fun x => G x * (fderiv ℝ (fun x => f x ^ 2) x) v)) x ≤ …
 · simp only [Pi.add_apply,Pi.sub_apply,Pi.neg_apply,q]; /-> ⊢ -((fderiv ℝ G x) v * f x ^ 2 + G x * (2 * f x * (fderiv ℝ f x) v)) ≤ … -/ nlinarith [sq_nonneg (fderiv ℝ f x v+G x*f x)]
end
def dd (y:Space) (a:ℕ) (k:Fin 3) := y k-if k=2 then P a else 0
def ss (e:ℝ) (y:Space) (a:ℕ) := √(∑ k,dd y a k^2+e)
def ph (e y) := ∑ a∈range 4,ee a (ss e y a)
def bb (s d:ℝ) := 4.0010/s-(4.0010/s+4.0010^2)*(d^2/s^2)
def BB (e y k) := (∑ a∈range 4,ee a (ss e y a)*bb (ss e y a) (dd y a k))/ph e y
def GG (e y k) := (∑ a∈range 4,ee a (ss e y a)*(4.0010*dd y a k/ss e y a))/ph e y
def UU (e y) := ∑ a∈range 4,Z a/ss e y a
lemma sp {e} (h:0<e) (y a) : 0<ss e y a := by unfold ss; /-> ⊢ 0 < √(∑ k, dd y a k ^ 2 + e) -/ positivity
lemma sc {e} (h:0<e) (i a) : ContDiff ℝ 1 fun x:X=>ss e (x i) a :=
 ContDiff.sqrt (by unfold dd; fun_prop) (fun x=>by positivity)
lemma gc {e} (h:0<e) (i k) : ContDiff ℝ 1 fun x:X=>GG e (x i) k := by
 have E (a) : ContDiff ℝ 1 fun x:X=>ee a (ss e (x i) a) := (contDiff_const.sub (contDiff_const.mul (sc h i a))).exp
 exact ContDiff.div (ContDiff.sum fun a _=>(E a).mul (ContDiff.div (by unfold dd; fun_prop) (sc h i a) fun x=>(sp h _ _).ne')) (ContDiff.sum fun a _=>E a) fun x=>(ep _).ne'
lemma gd {e} (h:0<e) (i k) (x:X) : HasLineDerivAt ℝ (fun x:X=>GG e (x i) k) (BB e (x i) k+GG e (x i) k^2) x (vv i k) := by
 let y (t:ℝ) := (x+t • vv i k) i
 have y0:y 0=x i := by simp [y]
 have d (a l) : HasDerivAt (fun t=>dd (y t) a l) (if l=k then 1 else 0) 0 := by
  apply HasDerivAt.sub_const
  --> ⊢ HasDerivAt (fun x => (y x).ofLp l) (if l = k then 1 else 0) 0
  by_cases q:l=k
  --> q : l = k
  · simp [y,vv,q,-hasDerivAt_const_add_iff]; /-> ⊢ HasDerivAt (fun x_1 => (x i).ofLp k + x_1) 1 0 -/ exact (hasDerivAt_id (0:ℝ)).const_add (x i k)
  --> q : ¬l = k
  · simpa [y,vv,q] using hasDerivAt_const (0:ℝ) (x i l)
 have s (a) : HasDerivAt (fun t=>ss e (y t) a) (dd (x i) a k/ss e (x i) a) 0 := by
  refine (((HasDerivAt.fun_sum (u:=univ) fun l _=>(d a l).fun_pow 2).add_const e).sqrt (by positivity)).congr_deriv ?_
  --> ⊢ (∑ i, ↑2 * dd (y 0) a i ^ (2 - 1) * if i = k then 1 else 0) / (2 * √(∑ i, dd (y 0) a i ^ 2 + e)) = dd (x i) a k / ss e (x i) a
  simp [y0,ss]; /-> ⊢ 2 * dd (x i) a k / (2 * √(∑ x_1, dd (x i) a x_1 ^ 2 + e)) = dd (x i) a k / √(∑ k, dd (x i) a k ^ 2 + e) -/ ring
 have E (a) : HasDerivAt (fun t=>ee a (ss e (y t) a)) (-(ee a (ss e (x i) a)*(4.0010*dd (x i) a k/ss e (x i) a))) 0 := by
  refine (((s a).const_mul 4.0010).const_sub (w a)).exp.congr_deriv ?_
  --> ⊢ Real.exp (w a - 4.0010 * ss e (y 0) a) * -(4.0010 * (dd (x i) a k / ss e (x i) a)) = -…
  rw [y0,ee]; /-> ⊢ Real.exp (w a - 4.0010 * ss e (x i) a) * … = -(Real.exp (w a - 4.0010 * ss e (x i) a) * …) -/ ring
 have A (a) : HasDerivAt (fun t=>ee a (ss e (y t) a)*(4.0010*dd (y t) a k/ss e (y t) a)) (ee a (ss e (x i) a)*bb (ss e (x i) a) (dd (x i) a k)) 0 := by
  refine ((E a).fun_mul (((d a k).const_mul 4.0010).fun_div (s a) (sp h _ _).ne')).congr_deriv ?_
  --> ⊢ -(ee a (ss e (x i) a) * (4.0010 * dd (x i) a k / ss e (x i) a)) * (4.0010 * dd (y 0) a k / ss e (y 0) a) + ee a (ss e (y 0) a) * (((4.0010 * if k = k then 1 else 0) * ss e (y 0) a - 4.0010 * dd (y 0) a k * (dd (x i) a k / ss e (x i) a)) / ss e (y 0) a ^ 2) = ee a (ss e (x i) a) * bb (ss e (x i) a) (dd (x i) a k)
  have:=sp h (x i) a
  --> this : 0 < ss e (x i) a
  simp only [y0,bb,if_true]; field_simp; /-> ⊢ ee a (ss e (x i) a) * (-(4.0010 * dd (x i) a k ^ 2 * ss e (x i) a) + (ss e (x i) a ^ 2 - dd (x i) a k ^ 2)) = ee a (ss e (x i) a) * (ss e (x i) a ^ 2 - dd (x i) a k ^ 2 * (1 + 4.0010 * ss e (x i) a)) -/ ring
 refine ((HasDerivAt.fun_sum (u:=range 4) fun a _=>A a).fun_div (HasDerivAt.fun_sum (u:=range 4) fun a _=>E a) (ep _).ne').congr_deriv ?_
 --> ⊢ ((∑ i_1 ∈ range 4, ee i_1 (ss e (x i) i_1) * bb (ss e (x i) i_1) (dd (x i) i_1 k)) * ∑ i ∈ range 4, ee i (ss e (y 0) i) - (∑ i ∈ range 4, ee i (ss e (y 0) i) * (4.0010 * dd (y 0) i k / ss e (y 0) i)) * ∑ i_1 ∈ range 4, -(ee i_1 (ss e (x i) i_1) * (4.0010 * dd (x i) i_1 k / ss e (x i) i_1))) / (∑ i ∈ range 4, ee i (ss e (y 0) i)) ^ 2 = BB e (x i) k + GG e (x i) k ^ 2
 simp only [y0,sum_neg_distrib]
 --> ⊢ (… * ∑ x_1 ∈ range 4, ee x_1 (ss e (x i) x_1) - (∑ x_1 ∈ range 4, ee x_1 (ss e (x i) x_1) * (4.0010 * dd (x i) x_1 k / ss e (x i) x_1)) * -∑ x_1 ∈ range 4, ee x_1 (ss e (x i) x_1) * (4.0010 * dd (x i) x_1 k / ss e (x i) x_1)) / (∑ x_1 ∈ range 4, ee x_1 (ss e (x i) x_1)) ^ 2 = BB e (x i) k + GG e (x i) k ^ 2
 have al (a b p:ℝ) (h:0<p) : (b*p-a* -a)/p^2=b/p+(a/p)^2 := by field_simp; /-> ⊢ b * p - -a ^ 2 = b * p + a ^ 2 -/ ring
 exact al _ _ _ (ep _)
lemma pt (F:Facts) {e} (h:0<e) (y) : UU e y-9.7120≤(∑ k,BB e y k)/2 := by
 have B:=box F (y 2) √(y 0^2+y 1^2+e) (by positivity) (ss e y) (sp h y) (fun a=>by
  --> a : ℕ  ⊢ ss e y a = √((y.ofLp 2 - P a) ^ 2 + √(y.ofLp 0 ^ 2 + y.ofLp 1 ^ 2 + e) ^ 2)
  rw [Real.sq_sqrt (by positivity),ss]; congr 1; simp [dd,Fin.sum_univ_three]; /-> ⊢ y.ofLp 0 ^ 2 + y.ofLp 1 ^ 2 + (y.ofLp 2 - P a) ^ 2 + e = (y.ofLp 2 - P a) ^ 2 + (y.ofLp 0 ^ 2 + y.ofLp 1 ^ 2 + e) -/ ring)
 --> B : 4.0010 ^ 2 / 2 - 9.7120 ≤ ∑ a ∈ range 4, (4.0010 * ee a (ss e y a) / ∑ b ∈ range 4, ee b (ss e y b) - Z a) / ss e y a
 have p:0<ph e y:=ep _
 have A (a) : 2*((4.0010*ee a (ss e y a)/ph e y-Z a)/ss e y a)+2*(Z a/ss e y a)-4.0010^2*(ee a (ss e y a)/ph e y)≤∑ k,ee a (ss e y a)*bb (ss e y a) (dd y a k)/ph e y := by
  have s:=sp h y a
  --> s : 0 < ss e y a
  have q:(∑ k,dd y a k^2)/ss e y a^2≤1 := by
   rw [div_le_one (by positivity),ss,Real.sq_sqrt (by positivity)]; /-> ⊢ ∑ k, dd y a k ^ 2 ≤ ∑ k, dd y a k ^ 2 + e -/ linarith
  have:=mul_le_mul_of_nonneg_left q (show 0≤ee a (ss e y a)/ph e y*(4.0010/ss e y a+4.0010^2) by unfold ee; /-> ⊢ 0 ≤ Real.exp (w a - 4.0010 * ss e y a) / ph e y * (4.0010 / ss e y a + 4.0010 ^ 2) -/ positivity)
  --> this : ee a (ss e y a) / ph e y * (4.0010 / ss e y a + 4.0010 ^ 2) * ((∑ k, dd y a k ^ 2) / ss e y a ^ 2) ≤ ee a (ss e y a) / ph e y * (4.0010 / ss e y a + 4.0010 ^ 2) * 1
  simp only [Fin.sum_univ_three,bb] at this ⊢
  --> this : … * ((dd y a 0 ^ 2 + dd y a 1 ^ 2 + dd y a 2 ^ 2) / ss e y a ^ 2) ≤ …
  --> ⊢ … ≤ ee a (ss e y a) * (4.0010 / ss e y a - (4.0010 / ss e y a + 4.0010 ^ 2) * (dd y a 0 ^ 2 / ss e y a ^ 2)) / ph e y + ee a (ss e y a) * (4.0010 / ss e y a - (4.0010 / ss e y a + 4.0010 ^ 2) * (dd y a 1 ^ 2 / ss e y a ^ 2)) / ph e y + ee a (ss e y a) * (4.0010 / ss e y a - (4.0010 / ss e y a + 4.0010 ^ 2) * (dd y a 2 ^ 2 / ss e y a ^ 2)) / ph e y
  linear_combination this
 have C:=sum_le_sum (s:=range 4) fun a _=>A a
 --> C : ∑ i ∈ range 4, (2 * ((4.0010 * ee i (ss e y i) / ph e y - Z i) / ss e y i) + 2 * (Z i / ss e y i) - 4.0010 ^ 2 * (ee i (ss e y i) / ph e y)) ≤ ∑ i ∈ range 4, ∑ k, ee i (ss e y i) * bb (ss e y i) (dd y i k) / ph e y
 rw [sum_comm] at C
 --> C : … ≤ ∑ y_1, ∑ x ∈ range 4, ee x (ss e y x) * bb (ss e y x) (dd y x y_1) / ph e y
 simp only [sum_sub_distrib,sum_add_distrib,←mul_sum,←sum_div] at C
 --> C : 2 * ∑ i ∈ range 4, … / ss e y i + 2 * ∑ i ∈ range 4, Z i / ss e y i - 4.0010 ^ 2 * ((∑ i ∈ range 4, ee i (ss e y i)) / ph e y) ≤ (∑ i, ∑ i_1 ∈ range 4, ee i_1 (ss e y i_1) * bb (ss e y i_1) (dd y i_1 i)) / ph e y
 rw [←ph] at B C
 --> B : 4.0010 ^ 2 / 2 - 9.7120 ≤ ∑ a ∈ range 4, (4.0010 * ee a (ss e y a) / ph e y - Z a) / ss e y a
 --> C : … - 4.0010 ^ 2 * (ph e y / ph e y) ≤ …
 rw [div_self p.ne'] at C
 --> C : … - 4.0010 ^ 2 * 1 ≤ …
 simp only [UU,BB,←sum_div]; /-> ⊢ ∑ a ∈ range 4, Z a / ss e y a - 9.7120 ≤ (∑ i, ∑ a ∈ range 4, ee a (ss e y a) * bb (ss e y a) (dd y a i)) / ph e y / 2 -/ linarith
lemma sm (F:Facts) {f:X→ℝ} (c:ContDiff ℝ 1 f) (h:HasCompactSupport f) (n:∫ x,f x^2=1) {e} (p:0<e) :
 Integrable (fun x=>(∑ i,UU e (x i))*f x^2) ∧ ∫ x,(∑ i,UU e (x i))*f x^2≤(∫ x,kinetic (fun _=>1) f x)+8*9.7120 := by
 have I:=i0 c h (g:=fun x=>∑ i,UU e (x i)) (continuous_finset_sum _ fun i _=>continuous_finset_sum _ fun a _=>continuous_const.div (sc p i a).continuous fun x=>(sp p _ _).ne')
 --> I : Integrable (fun x => (∑ i, UU e (x i)) * f x ^ 2) volume
 have A (i k):=ibp c h (vv i k) (gc p i k) (gd p i k)
 --> A : ∀ (i : Fin 8) (k : Fin 3), Integrable (fun x => (fderiv ℝ f x) (vv i k) ^ 2 - BB e (x i) k * f x ^ 2) volume ∧ 0 ≤ ∫ (x : X), (fderiv ℝ f x) (vv i k) ^ 2 - BB e (x i) k * f x ^ 2
 have J (i):=integrable_finset_sum univ fun k _=>(A i k).1
 --> J : ∀ (i : Fin 8), Integrable (fun a => ∑ i_1, ((fderiv ℝ f a) (vv i i_1) ^ 2 - BB e (a i) i_1 * f a ^ 2)) volume
 have K:=integrable_finset_sum univ fun i _=>J i
 --> K : Integrable (fun a => ∑ i, ∑ i_1, ((fderiv ℝ f a) (vv i i_1) ^ 2 - BB e (a i) i_1 * f a ^ 2)) volume
 have M:=i0 c h (continuous_const (y:=8*9.7120))
 --> M : Integrable (fun x => 8 * 9.7120 * f x ^ 2) volume
 have Q:=integral_mono (I.add (K.div_const 2)) ((ik c h).add M) (fun x=>by
  --> x : X
  --> ⊢ (… + fun x => (∑ i, ∑ i_1, ((fderiv ℝ f x) (vv i i_1) ^ 2 - BB e (x i) i_1 * f x ^ 2)) / 2) x ≤ (kinetic (fun x => 1) f + fun x => 8 * 9.7120 * f x ^ 2) x
  have:=mul_le_mul_of_nonneg_right (sum_le_sum (s:=univ) fun i _=>pt F p (x i)) (sq_nonneg (f x))
  --> this : (∑ i, (UU e (x i) - 9.7120)) * f x ^ 2 ≤ (∑ i, (∑ k, BB e (x i) k) / 2) * f x ^ 2
  simp only [Pi.add_apply,kinetic,vv,sum_sub_distrib,←sum_div,←sum_mul,sum_const,card_univ,Fintype.card_fin,nsmul_eq_mul,mul_one] at this ⊢
  --> this : (∑ x_1, UU e (x x_1) - ↑8 * 9.7120) * f x ^ 2 ≤ (∑ i, ∑ k, BB e (x i) k) / 2 * f x ^ 2
  --> ⊢ (∑ i, UU e (x i)) * f x ^ 2 + (∑ x_1, ∑ x_2, (fderiv ℝ f x) (Pi.single x_1 (EuclideanSpace.single x_2 1)) ^ 2 - (∑ i, ∑ i_1, BB e (x i) i_1) * f x ^ 2) / 2 ≤ (∑ i, ∑ i_1, (fderiv ℝ f x) (Pi.single i (EuclideanSpace.single i_1 1)) ^ 2) / 2 + 8 * 9.7120 * f x ^ 2
  push_cast at this; /-> this : (∑ x_1, UU e (x x_1) - 8 * 9.7120) * f x ^ 2 ≤ (∑ i, ∑ k, BB e (x i) k) / 2 * f x ^ 2 -/ linarith)
 --> Q : ∫ (x : X), ((fun x => (∑ i, UU e (x i)) * f x ^ 2) + fun x => (∑ i, ∑ i_1, ((fderiv ℝ f x) (vv i i_1) ^ 2 - BB e (x i) i_1 * f x ^ 2)) / 2) x ≤ ∫ (x : X), (kinetic (fun x => 1) f + fun x => 8 * 9.7120 * f x ^ 2) x
 rw [integral_add' I (K.div_const 2),integral_add' (ik c h) M,integral_const_mul,n,integral_div,integral_finset_sum _ fun i _=>J i] at Q
 --> Q : (∫ (a : X), (∑ i, UU e (a i)) * f a ^ 2) + (∑ i, ∫ (a : X), ∑ i_1, ((fderiv ℝ f a) (vv i i_1) ^ 2 - BB e (a i) i_1 * f a ^ 2)) / 2 ≤ (∫ (a : Fin 8 → Space), kinetic (fun x => 1) f a) + 8 * 9.7120 * 1
 have R:=sum_nonneg (s:=univ) fun i _=>(sum_nonneg (s:=univ) fun k _=>(A i k).2).trans_eq (integral_finset_sum _ fun k _=>(A i k).1).symm
 --> R : 0 ≤ ∑ i, ∫ (a : X), ∑ i_1, ((fderiv ℝ f a) (vv i i_1) ^ 2 - BB e (a i) i_1 * f a ^ 2)
 exact ⟨I,by linarith⟩
lemma nr : 6.6668≤nuclearRepulsion nuclei ∧ nuclearRepulsion nuclei≤6.6668+0.0001 := by
 have (a b:ℝ) : ‖(!₂[0,0,a]:Space)-!₂[0,0,b]‖=|a-b| := by
  simp [EuclideanSpace.norm_eq,Fin.sum_univ_three,Real.sqrt_sq_eq_abs]
 simp only [nuclei,nuclearRepulsion,List.map,this]; /-> ⊢ 6.6668 ≤ [4 * 3 / |-1.976 - 3.916|, 4 * 1 / |-1.976 - -4.449|, 4 * 1 / |-1.976 - 0.604|].sum + ([3 * 1 / |3.916 - -4.449|, 3 * 1 / |3.916 - 0.604|].sum + ([1 * 1 / |-4.449 - 0.604|].sum + ([].sum + 0))) ∧ [4 * 3 / |-1.976 - 3.916|, 4 * 1 / |-1.976 - -4.449|, 4 * 1 / |-1.976 - 0.604|].sum + ([3 * 1 / |3.916 - -4.449|, 3 * 1 / |3.916 - 0.604|].sum + ([1 * 1 / |-4.449 - 0.604|].sum + ([].sum + 0))) ≤ 6.6668 + 1e-4 -/ norm_num
lemma en (f) : states.energy f=∫ x,kinetic (fun _=>1) f x+(coulomb nuclei x+nuclearRepulsion nuclei)*f x^2 := rfl
lemma low (F:Facts) {f} (H:states.IsState f) : -71.0292 ≤ states.energy f := by
 obtain ⟨c',h,-,n⟩:=H
 --> c' : ContDiff ℝ (↑⊤) f;  h : HasCompactSupport f;  n : ∫ (x : Fin 8 → Space), f x ^ 2 = 1
 have c:ContDiff ℝ 1 f:=c'.of_le (by simp)
 let u (e) (x:X):=(∑ i,UU e (x i))*f x^2
 have up (e x):0≤u e x:=mul_nonneg (sum_nonneg fun _ _=>sum_nonneg fun a _=>div_nonneg (zp a) (Real.sqrt_nonneg _)) (sq_nonneg _)
 have um (e):Measurable (u e):=by
  have:=c.continuous.measurable
  --> this : Measurable f
  unfold u UU ss dd; /-> ⊢ Measurable fun x => (∑ i, ∑ a ∈ range 4, Z a / √(∑ k, ((x i).ofLp k - if k = 2 then P a else 0) ^ 2 + e)) * f x ^ 2 -/ fun_prop
 have ae:∀ᵐ x:X,∀i a,x i 2≠P a := by
  refine ae_all_iff.2 fun i=>ae_all_iff.2 fun a=>?_
  --> i : Fin 8;  a : ℕ  ⊢ ∀ᵐ (a_1 : X), (a_1 i).ofLp 2 ≠ P a
  have:∀ᵐ y:Space,y 2≠P a:=(PiLp.volume_preserving_ofLp (Fin 3)).quasiMeasurePreserving.ae (Measure.ae_eval_ne (fun _:Fin 3=>(volume:Measure ℝ)) 2 (P a))
  exact (Measure.tendsto_eval_ae_ae (μ:=fun _:Fin 8=>(volume:Measure Space)) (i:=i)).eventually this
 let B:=(∫ x,kinetic (fun _=>1) f x)+8*9.7120
 have bp:0≤B:=by unfold B kinetic; /-> ⊢ 0 ≤ (∫ (x : Fin 8 → Space), ∑ i, ∑ k, (fderiv ℝ f x) (Pi.single i (EuclideanSpace.single k 1)) ^ 2 / (2 * (fun x => 1) i)) + 8 * 9.7120 -/ positivity
 have L:∫⁻ x,ENNReal.ofReal (u 0 x)≤ENNReal.ofReal B := by
  refine le_trans (le_of_eq (lintegral_congr_ae ?_)) ((lintegral_liminf_le (u:=atTop) fun m:ℕ=>(um (1/(m+1))).ennreal_ofReal).trans ?_)
  --> ⊢ (fun x => ENNReal.ofReal (u 0 x)) =ᵐ[volume] fun a => liminf (fun i => ENNReal.ofReal (u (1 / (↑i + 1)) a)) atTop
  · filter_upwards [ae] with x hx
    --> x : X;  hx : ∀ (i : Fin 8) (a : ℕ), (x i).ofLp 2 ≠ P a
    --> ⊢ ENNReal.ofReal (u 0 x) = liminf (fun i => ENNReal.ofReal (u (1 / (↑i + 1)) x)) atTop
    refine (ENNReal.tendsto_ofReal (Tendsto.mul_const _ (tendsto_finset_sum _ fun i _=>tendsto_finset_sum _ fun a _=>tendsto_const_nhds.div (tendsto_one_div_add_atTop_nhds_zero_nat.const_add _).sqrt ?_))).liminf_eq.symm
    --> i : Fin 8;  x✝¹ : i ∈ univ;  a : ℕ;  x✝ : a ∈ range 4  ⊢ √(∑ k, dd (x i) a k ^ 2 + 0) ≠ 0
    have:dd (x i) a 2≠0:=sub_ne_zero.2 (hx i a)
    simp only [ss,Fin.sum_univ_three]; /-> ⊢ √(dd (x i) a 0 ^ 2 + dd (x i) a 1 ^ 2 + dd (x i) a 2 ^ 2 + 0) ≠ 0 -/ positivity
  --> ⊢ liminf (fun i => ∫⁻ (a : X), ENNReal.ofReal (u (1 / (↑i + 1)) a) ∂volume) atTop ≤ ENNReal.ofReal B
  · refine liminf_le_of_frequently_le' (Frequently.of_forall fun m=>?_)
    --> m : ℕ  ⊢ ∫⁻ (a : X), ENNReal.ofReal (u (1 / (↑m + 1)) a) ∂volume ≤ ENNReal.ofReal B
    have S:=sm F c h n (e:=1/((m:ℝ)+1)) (by positivity)
    --> S : Integrable (fun x => (∑ i, UU (1 / (↑m + 1)) (x i)) * f x ^ 2) volume ∧ ∫ (x : X), (∑ i, UU (1 / (↑m + 1)) (x i)) * f x ^ 2 ≤ (∫ (x : Fin 8 → Space), kinetic (fun x => 1) f x) + 8 * 9.7120
    exact (ofReal_integral_eq_lintegral_ofReal S.1 (.of_forall (up _))).ge.trans (ENNReal.ofReal_le_ofReal S.2)
 have I:Integrable (u 0):=⟨(um 0).aestronglyMeasurable,(hasFiniteIntegral_iff_ofReal (.of_forall (up 0))).2 (L.trans_lt ENNReal.ofReal_lt_top)⟩
 rw [←ofReal_integral_eq_lintegral_ofReal I (.of_forall (up 0)),ENNReal.ofReal_le_ofReal_iff bp] at L
 --> L : ∫ (x : X), u 0 x ≤ B
 by_cases z:states.energy f=0
 --> z : states.energy f = 0
 · rw [z]; /-> ⊢ -71.0292 ≤ 0 -/ norm_num
 --> z : ¬states.energy f = 0
 rw [en] at z ⊢
 --> z : ¬∫ (x : Fin 8 → Space), kinetic (fun x => 1) f x + (coulomb nuclei x + nuclearRepulsion nuclei) * f x ^ 2 = 0
 --> ⊢ -71.0292 ≤ ∫ (x : Fin 8 → Space), kinetic (fun x => 1) f x + (coulomb nuclei x + nuclearRepulsion nuclei) * f x ^ 2
 have M:=i0 c h (continuous_const (y:=nuclearRepulsion nuclei))
 --> M : Integrable (fun x => nuclearRepulsion nuclei * f x ^ 2) volume
 have Q:=integral_mono (((ik c h).add M).sub I) (Integrable.of_integral_ne_zero z) (fun x=>by
  --> x : Fin 8 → Space
  --> ⊢ ((kinetic (fun x => 1) f + fun x => nuclearRepulsion nuclei * f x ^ 2) - u 0) x ≤ …
  have e (y:Space):(nuclei.map fun n=>n.1/‖y-n.2‖).sum=UU 0 y:=by
   simp [nuclei,UU,ss,dd,sum_range_succ,Z,P,EuclideanSpace.norm_eq,Fin.sum_univ_three,add_assoc]
  have:0≤coulomb nuclei x+∑ i,UU 0 (x i):=by
   simp only [coulomb,e,sum_sub_distrib,sub_add_cancel]; /-> ⊢ 0 ≤ ∑ x_1, ∑ j < x_1, 1 / ‖x x_1 - x j‖ -/ positivity
  simp only [Pi.add_apply,Pi.sub_apply,u]
  --> ⊢ kinetic (fun x => 1) f x + nuclearRepulsion nuclei * f x ^ 2 - (∑ i, UU 0 (x i)) * f x ^ 2 ≤ …
  linarith [mul_nonneg this (sq_nonneg (f x))])
 --> Q : ∫ (x : Fin 8 → Space), ((kinetic (fun x => 1) f + fun x => nuclearRepulsion nuclei * f x ^ 2) - u 0) x ≤ ∫ (x : Fin 8 → Space), kinetic (fun x => 1) f x + (coulomb nuclei x + nuclearRepulsion nuclei) * f x ^ 2
 rw [integral_sub' ((ik c h).add M) I,integral_add' (ik c h) M,integral_const_mul,n] at Q
 --> Q : (∫ (a : Fin 8 → Space), kinetic (fun x => 1) f a) + nuclearRepulsion nuclei * 1 - ∫ (a : Fin 8 → Space), u 0 a ≤ …
 unfold B at L; /-> L : ∫ (x : X), u 0 x ≤ (∫ (x : Fin 8 → Space), kinetic (fun x => 1) f x) + 8 * 9.7120 -/ linarith [nr.1]
def W (z q:Fin 8→ℝ) := ((1)*q 0*((z 2-z 1)*(z 3-z 1)*(z 3-z 2)*(z 4-z 1)*(z 4-z 2)*(z 4-z 3))+(-1)*q 1*((z 2-z 0)*(z 3-z 0)*(z 3-z 2)*(z 4-z 0)*(z 4-z 2)*(z 4-z 3))+(1)*q 2*((z 1-z 0)*(z 3-z 0)*(z 3-z 1)*(z 4-z 0)*(z 4-z 1)*(z 4-z 3))+(-1)*q 3*((z 1-z 0)*(z 2-z 0)*(z 2-z 1)*(z 4-z 0)*(z 4-z 1)*(z 4-z 2))+(1)*q 4*((z 1-z 0)*(z 2-z 0)*(z 2-z 1)*(z 3-z 0)*(z 3-z 1)*(z 3-z 2)))*((z 6-z 5)*(z 7-z 5)*(z 7-z 6))
lemma w1 (z q) (i j:Fin 8) (h:i<j) (g:i.val<5↔j.val<5) : W (fun a=>z (Equiv.swap i j a)) (fun a=>q (Equiv.swap i j a))= -W z q := by
 fin_cases i <;> fin_cases j <;> first | exact absurd h (by decide) | exact absurd g (by decide) | skip
 --> h : (fun i => i) ⟨0, ⋯⟩ < (fun i => i) ⟨1, ⋯⟩
 --> g : ↑((fun i => i) ⟨0, ⋯⟩) < 5 ↔ ↑((fun i => i) ⟨1, ⋯⟩) < 5
 --> ⊢ (W (fun a => z ((Equiv.swap ((fun i => i) ⟨0, ⋯⟩) ((fun i => i) ⟨1, ⋯⟩)) a)) fun a => q ((Equiv.swap ((fun i => i) ⟨0, ⋯⟩) ((fun i => i) ⟨1, ⋯⟩)) a)) = -W z q
 all_goals (simp [W,Equiv.swap_apply_def]; ring)
lemma w2 (z q) (j:Fin 8) (h:5≤j.val) : W z q=∑ i:Fin 8 with i.val<5,W (fun a=>z (Equiv.swap i j a)) (fun a=>q (Equiv.swap i j a)) := by
 rw [sum_filter,Fin.sum_univ_eight]
 obtain rfl|rfl|rfl : j=5∨j=6∨j=7 := by omega
 all_goals (simp [W,Equiv.swap_apply_def]; ring)
def cut (x:X) := expNegInvGlue (1000-∑ i,‖x i‖^2)
def tr (x:X) := W (fun i=>x i 2) (fun i=>x i 0*x i 1)*cut x
lemma tc : ContDiff ℝ (⊤:ℕ∞) tr :=
 ContDiff.mul (by unfold W; fun_prop) (expNegInvGlue.contDiff.comp (contDiff_const.sub (ContDiff.sum fun i _=>ContDiff.norm_sq ℝ (by fun_prop))))
lemma th : HasCompactSupport tr := by
 refine .intro (isCompact_closedBall (0:X) 40) fun x h=>mul_eq_zero_of_right _ (expNegInvGlue.zero_of_nonpos ?_)
 --> x : X;  h : x ∉ Metric.closedBall 0 40  ⊢ 1000 - ∑ i, ‖x i‖ ^ 2 ≤ 0
 contrapose! h
 --> h : 0 < 1000 - ∑ i, ‖x i‖ ^ 2  ⊢ x ∈ Metric.closedBall 0 40
 rw [mem_closedBall_zero_iff,pi_norm_le_iff_of_nonneg (by norm_num)]
 --> ⊢ ∀ (i : Fin 8), ‖x i‖ ≤ 40
 intro i
 --> i : Fin 8
 have:=single_le_sum (f:=fun i=>‖x i‖^2) (fun _ _=>sq_nonneg _) (mem_univ i)
 --> this : ‖x i‖ ^ 2 ≤ ∑ x_1, ‖x x_1‖ ^ 2
 nlinarith
lemma ta (a t:ℝ) : states.Allowed fun x=>a*tr (t • x) := by
 have s (x:X) (i j):cut (t • (x∘Equiv.swap i j))=cut (t • x):=by
  unfold cut; congr 2; /-> ⊢ ∑ i_1, ‖(t • x ∘ ⇑(Equiv.swap i j)) i_1‖ ^ 2 = ∑ i, ‖(t • x) i‖ ^ 2 -/ exact Equiv.sum_comp (Equiv.swap i j) fun i=>‖t • x i‖^2
 refine ⟨fun i j h g x=>?_,fun j h x=>?_,fun θ x=>?_⟩
 --> i j : Fin 8;  h : i ≠ j;  g : ↑i < 5 ↔ ↑j < 5;  x : Fin 8 → Space
 --> ⊢ (fun x => a * tr (t • x)) (x ∘ ⇑(Equiv.swap i j)) = -(fun x => a * tr (t • x)) x
 · simp only [tr,s]; rw [←mul_neg,←neg_mul]; congr 2
   --> ⊢ (W (fun i_1 => ((t • x ∘ ⇑(Equiv.swap i j)) i_1).ofLp 2) fun i_1 => ((t • x ∘ ⇑(Equiv.swap i j)) i_1).ofLp 0 * ((t • x ∘ ⇑(Equiv.swap i j)) i_1).ofLp 1) = -W (fun i => ((t • x) i).ofLp 2) fun i => ((t • x) i).ofLp 0 * ((t • x) i).ofLp 1
   rcases h.lt_or_gt with h|h
   --> h : i < j
   · exact w1 (fun i=>(t • x) i 2) (fun i=>(t • x) i 0*(t • x) i 1) i j h g
   --> h : j < i
   · rw [Equiv.swap_comm]; /-> ⊢ (W (fun i_1 => ((t • x ∘ ⇑(Equiv.swap j i)) i_1).ofLp 2) fun i_1 => ((t • x ∘ ⇑(Equiv.swap j i)) i_1).ofLp 0 * ((t • x ∘ ⇑(Equiv.swap j i)) i_1).ofLp 1) = … -/ exact w1 (fun i=>(t • x) i 2) (fun i=>(t • x) i 0*(t • x) i 1) j i h g.symm
 --> j : Fin 8;  h : 5 ≤ ↑j;  x : Fin 8 → Space
 --> ⊢ (fun x => a * tr (t • x)) x = ∑ i with ↑i < 5, (fun x => a * tr (t • x)) (x ∘ ⇑(Equiv.swap i j))
 · simp only [tr,s,←mul_sum,←sum_mul]; congr 2; /-> ⊢ (W (fun i => ((t • x) i).ofLp 2) fun i => ((t • x) i).ofLp 0 * ((t • x) i).ofLp 1) = ∑ i with ↑i < 5, W (fun i_1 => ((t • x ∘ ⇑(Equiv.swap i j)) i_1).ofLp 2) fun i_1 => ((t • x ∘ ⇑(Equiv.swap i j)) i_1).ofLp 0 * ((t • x ∘ ⇑(Equiv.swap i j)) i_1).ofLp 1 -/ exact w2 _ _ j h
 --> θ : ℝ;  x : Fin 8 → Space
 --> ⊢ (fun x => a * tr (t • x)) (rotateAboutZ θ ∘ x) + (fun x => a * tr (t • x)) (rotateAboutZ (-θ) ∘ x) = 2 * Real.cos (↑2 * θ) * (fun x => a * tr (t • x)) x
 · have r (θ):cut (t • (rotateAboutZ θ∘x))=cut (t • x):=by
    unfold cut; congr 2; refine sum_congr rfl fun i _=>?_
    --> i : Fin 8;  x✝ : i ∈ univ  ⊢ ‖(t • rotateAboutZ θ ∘ x) i‖ ^ 2 = ‖(t • x) i‖ ^ 2
    simp only [EuclideanSpace.real_norm_sq_eq]
    --> ⊢ ∑ x_1, ((t • rotateAboutZ θ ∘ x) i).ofLp x_1 ^ 2 = ∑ x_1, ((t • x) i).ofLp x_1 ^ 2
    simp [Fin.sum_univ_three,rotateAboutZ]
    --> ⊢ (t * (Real.cos θ * (x i).ofLp 0 - Real.sin θ * (x i).ofLp 1)) ^ 2 + (t * (Real.sin θ * (x i).ofLp 0 + Real.cos θ * (x i).ofLp 1)) ^ 2 = (t * (x i).ofLp 0) ^ 2 + (t * (x i).ofLp 1) ^ 2
    linear_combination t^2*(x i 0^2+x i 1^2)*Real.sin_sq_add_cos_sq θ
   have l (z p q u:Fin 8→ℝ) (c:ℝ) (h:∀i,p i=c*u i-q i) (b:ℝ):a*(W z p*b)+a*(W z q*b)=c*(a*(W z u*b)):=by
    simp only [W,h]; ring
   simp only [tr,r]
   refine l (fun i=>t*x i 2) _ _ _ _ (fun i=>?_) _
   --> i : Fin 8
   --> ⊢ ((t • rotateAboutZ θ ∘ x) i).ofLp 0 * ((t • rotateAboutZ θ ∘ x) i).ofLp 1 = 2 * Real.cos (↑2 * θ) * (((t • x) i).ofLp 0 * ((t • x) i).ofLp 1) - ((t • rotateAboutZ (-θ) ∘ x) i).ofLp 0 * ((t • rotateAboutZ (-θ) ∘ x) i).ofLp 1
   simp [rotateAboutZ,Real.cos_two_mul']; /-> ⊢ t * (Real.cos θ * (x i).ofLp 0 - Real.sin θ * (x i).ofLp 1) * (t * (Real.sin θ * (x i).ofLp 0 + Real.cos θ * (x i).ofLp 1)) = 2 * (Real.cos θ ^ 2 - Real.sin θ ^ 2) * (t * (x i).ofLp 0 * (t * (x i).ofLp 1)) - t * (Real.cos θ * (x i).ofLp 0 + Real.sin θ * (x i).ofLp 1) * (t * (-(Real.sin θ * (x i).ofLp 0) + Real.cos θ * (x i).ofLp 1)) -/ ring
def rep (x:X) := ∑ i,∑ j∈Iio i,1/‖x i-x j‖
lemma loc (i:Fin 8) : LocallyIntegrable fun x:X=>1/‖x i‖ := …  -- left out, as it's proved elsewhere
lemma irep {f:X→ℝ} (c:ContDiff ℝ 1 f) (h:HasCompactSupport f) : Integrable fun x=>rep x*f x^2 := by
 simp only [rep,sum_mul]
 --> ⊢ Integrable (fun x => ∑ x_1, ∑ i < x_1, 1 / ‖x x_1 - x i‖ * f x ^ 2) volume
 refine integrable_finset_sum _ fun i _=>integrable_finset_sum _ fun j hj=>?_
 --> i : Fin 8;  x✝ : i ∈ univ;  j : Fin 8;  hj : j ∈ Iio i
 --> ⊢ Integrable (fun x => 1 / ‖x i - x j‖ * f x ^ 2) volume
 have n:j≠i:=(mem_Iio.1 hj).ne
 let l:X≃ₗ[ℝ]X:={
  toFun:=fun x=>x+Pi.single i (x j)
  invFun:=fun x=>x-Pi.single i (x j)
  map_add':=by intros; simp [Pi.single_add]; /-> x✝ y✝ : X  ⊢ x✝ + y✝ + (Pi.single i (x✝ j) + Pi.single i (y✝ j)) = x✝ + Pi.single i (x✝ j) + (y✝ + Pi.single i (y✝ j)) -/ abel
  map_smul':=by intros; /-> m✝ : ℝ;  x✝ : X  ⊢ m✝ • x✝ + Pi.single i ((m✝ • x✝) j) = (RingHom.id ℝ) m✝ • (x✝ + Pi.single i (x✝ j)) -/ simp [Pi.single_smul]
  left_inv:=by intro x; /-> x : X  ⊢ (fun x => x - Pi.single i (x j)) ((fun x => x + Pi.single i (x j)) x) = x -/ simp [n]
  right_inv:=by intro x; simp [n]}
 let e:=l.toContinuousLinearEquiv
 have H:HasCompactSupport fun x=>f x^2:=h.mono (by intro x; /-> x : X  ⊢ (x ∈ Function.support fun x => f x ^ 2) → x ∈ Function.support f -/ simp)
 have A:=(loc i).integrable_smul_right_of_hasCompactSupport ((c.continuous.pow 2).comp e.continuous) (H.comp_homeomorph e.toHomeomorph)
 --> A : Integrable (fun x => (1 / ‖x i‖) • ((f ^ 2) ∘ ⇑e) x) volume
 have B:Integrable (fun x:X=>1/‖x i-x j‖*f x^2) (Measure.map e volume):=by
  refine e.toHomeomorph.measurableEmbedding.integrable_map_iff.2 (A.congr (.of_forall fun x=>?_))
  --> x : X
  --> ⊢ (fun x => (1 / ‖x i‖) • ((f ^ 2) ∘ ⇑e) x) x = ((fun x => 1 / ‖x i - x j‖ * f x ^ 2) ∘ ⇑e.toHomeomorph) x
  simp [e,l,n]
 rw [Measure.isAddLeftInvariant_eq_smul (volume:Measure X) (Measure.map e volume)]
 --> ⊢ Integrable … (volume.addHaarScalarFactor (Measure.map (⇑e) volume) • Measure.map (⇑e) volume)
 exact B.smul_measure_nnreal
lemma upp : ∃f,states.IsState f ∧ states.energy f<6.6670 := by
 have c:ContDiff ℝ 1 tr:=tc.of_le (by simp)
 have I:Integrable fun x=>tr x^2:=by simpa using i0 c th (continuous_const (y:=1))
 let N:=∫ x,tr x^2
 have np:0<N:=by
  refine integral_pos_of_integrable_nonneg_nonzero (x:=fun i=>!₂[if i=0 then 1 else 0,1,(i.val:ℝ)]) (c.continuous.pow 2) I (fun _=>sq_nonneg _) (pow_ne_zero _ (mul_ne_zero ?_ (expNegInvGlue.pos_of_pos ?_).ne'))
  --> ⊢ (W (fun i => ((fun i => !₂[if i = 0 then 1 else 0, 1, ↑↑i]) i).ofLp 2) fun i => ((fun i => !₂[if i = 0 then 1 else 0, 1, ↑↑i]) i).ofLp 0 * ((fun i => !₂[if i = 0 then 1 else 0, 1, ↑↑i]) i).ofLp 1) ≠ 0
  · simp [W]; /-> ⊢ (((((¬2 - 1 = 0 ∧ ¬3 - 1 = 0) ∧ ¬3 - 2 = 0) ∧ ¬4 - 1 = 0) ∧ ¬4 - 2 = 0) ∧ ¬4 - 3 = 0) ∧ (¬6 - 5 = 0 ∧ ¬7 - 5 = 0) ∧ ¬7 - 6 = 0 -/ norm_num
  --> ⊢ 0 < 1000 - ∑ i, ‖(fun i => !₂[if i = 0 then 1 else 0, 1, ↑↑i]) i‖ ^ 2
  · simp only [EuclideanSpace.real_norm_sq_eq,Fin.sum_univ_eight,Fin.sum_univ_three]; simp; /-> ⊢ 1 + 1 + (1 + 1) + (1 + 2 ^ 2) + (1 + 3 ^ 2) + (1 + 4 ^ 2) + (1 + 5 ^ 2) + (1 + 6 ^ 2) + (1 + 7 ^ 2) < 1000 -/ norm_num
 let R:=nuclearRepulsion nuclei
 have J:=irep c th
 --> J : Integrable (fun x => rep x * tr x ^ 2) volume
 let E (t:ℝ):=(t*(∫ x,rep x*tr x^2)+(t^2*(∫ x,kinetic (fun _=>1) tr x)+R*N))/N
 have e0:E 0<6.6670:=by
  have:E 0=R:=by simp [E,np.ne']
  linarith [show R≤_ from nr.2]
 have ec:Continuous E:=by unfold E; /-> ⊢ Continuous fun t => ((t * ∫ (x : X), rep x * tr x ^ 2) + ((t ^ 2 * ∫ (x : Fin 8 → Space), kinetic (fun x => 1) tr x) + R * N)) / N -/ fun_prop
 obtain ⟨t,tp,ht⟩:=((ec.tendsto 0).eventually_lt_const e0).exists_gt
 --> t : ℝ;  tp : 0 < t;  ht : E t < 6.6670
 obtain ⟨a,ha⟩:∃a:ℝ,a^2=t^24/N:=⟨_,Real.sq_sqrt (by positivity)⟩
 have S (g:X→ℝ):∫ x,a^2*g (t • x)=(∫ x,g x)/N:=by
  have:Module.finrank ℝ X=24:=by simp [Module.finrank_pi_fintype]
  rw [integral_const_mul,Measure.integral_comp_smul_of_nonneg volume g t (hR:=tp.le),this,ha,smul_eq_mul]; /-> ⊢ t ^ 24 / N * ((t ^ 24)⁻¹ * ∫ (x : X), g x) = (∫ (x : X), g x) / N -/ field_simp
 refine ⟨fun x=>a*tr (t • x),⟨contDiff_const.mul (tc.comp (by fun_prop)),(th.comp_smul tp.ne').mul_left,ta a t,?_⟩,?_⟩
 --> ⊢ ∫ (x : Fin 8 → Space), (fun x => a * tr (t • x)) x ^ 2 = 1
 · simp only [mul_pow]; /-> ⊢ ∫ (x : Fin 8 → Space), a ^ 2 * tr (t • x) ^ 2 = 1 -/ exact (S fun x=>tr x^2).trans (div_self np.ne')
 --> ⊢ (states.energy fun x => a * tr (t • x)) < 6.6670
 by_cases z:states.energy (fun x=>a*tr (t • x))=0
 --> z : (states.energy fun x => a * tr (t • x)) = 0
 · rw [z]; /-> ⊢ 0 < 6.6670 -/ norm_num
 --> z : ¬(states.energy fun x => a * tr (t • x)) = 0
 rw [en] at z ⊢
 --> z : ¬∫ (x : Fin 8 → Space), kinetic (fun x => 1) (fun x => a * tr (t • x)) x + (coulomb nuclei x + nuclearRepulsion nuclei) * (a * tr (t • x)) ^ 2 = 0
 --> ⊢ ∫ (x : Fin 8 → Space), kinetic (fun x => 1) (fun x => a * tr (t • x)) x + (coulomb nuclei x + nuclearRepulsion nuclei) * (a * tr (t • x)) ^ 2 < 6.6670
 have K:=(ik c th).const_mul (t^2)
 --> K : Integrable (fun x => t ^ 2 * kinetic (fun x => 1) tr x) volume
 have M:=K.add (I.const_mul R)
 --> M : Integrable ((fun x => t ^ 2 * kinetic (fun x => 1) tr x) + fun x => R * tr x ^ 2) volume
 refine (integral_mono (Integrable.of_integral_ne_zero z) ((((J.const_mul t).add M).comp_smul tp.ne').const_mul (a^2)) fun x=>?_).trans_lt ?_
 --> x : Fin 8 → Space
 --> ⊢ … ≤ a ^ 2 * ((fun x => t * (rep x * tr x ^ 2)) + ((fun x => t ^ 2 * kinetic (fun x => 1) tr x) + fun x => R * tr x ^ 2)) (t • x)
 · have d (v):fderiv ℝ (fun x=>a*tr (t • x)) x v=a*t*fderiv ℝ tr (t • x) v:=by
    have:HasFDerivAt (fun x=>a*tr (t • x)) _ x:=((c.differentiable one_ne_zero (t • x)).hasFDerivAt.comp x ((hasFDerivAt_id x).const_smul t)).const_mul a
    --> this : HasFDerivAt (fun x => a * tr (t • x)) (a • fderiv ℝ tr (t • x) ∘SL (t • ContinuousLinearMap.id ℝ (Fin 8 → Space))) x
    rw [this.fderiv]; /-> ⊢ (a • fderiv ℝ tr (t • x) ∘SL (t • ContinuousLinearMap.id ℝ (Fin 8 → Space))) v = a * t * (fderiv ℝ tr (t • x)) v -/ simp [mul_assoc]
   have r:t*rep (t • x)=rep x:=by
    simp only [rep,mul_sum,Pi.smul_apply,←smul_sub,norm_smul,Real.norm_of_nonneg tp.le,←mul_div_assoc,mul_div_mul_left _ _ tp.ne']
   have q:coulomb nuclei x≤t*rep (t • x):=by
    rw [r]; refine sum_le_sum fun i _=>sub_le_self _ ?_
    --> i : Fin 8;  x✝ : i ∈ univ  ⊢ 0 ≤ (List.map (fun n => n.1 / ‖x i - n.2‖) nuclei).sum
    simp only [nuclei,List.map,List.sum_cons,List.sum_nil]; /-> ⊢ 0 ≤ 4 / ‖x i - !₂[0, 0, -1.976]‖ + (3 / ‖x i - !₂[0, 0, 3.916]‖ + (1 / ‖x i - !₂[0, 0, -4.449]‖ + (1 / ‖x i - !₂[0, 0, 0.604]‖ + 0))) -/ positivity
   simp only [Pi.add_apply,kinetic,d,mul_pow,←sum_div,←mul_sum,R,mul_one]
   --> ⊢ (a ^ 2 * t ^ 2 * ∑ i, ∑ i_1, (fderiv ℝ tr (t • x)) (Pi.single i (EuclideanSpace.single i_1 1)) ^ 2) / 2 + … * (a ^ 2 * tr (t • x) ^ 2) ≤ a ^ 2 * (t * (rep (t • x) * tr (t • x) ^ 2) + (t ^ 2 * ((∑ i, ∑ i_1, (fderiv ℝ tr (t • x)) (Pi.single i (EuclideanSpace.single i_1 1)) ^ 2) / 2) + nuclearRepulsion nuclei * tr (t • x) ^ 2))
   linarith [mul_le_mul_of_nonneg_right q (sq_nonneg (a*tr (t • x)))]
 --> ⊢ ∫ (x : Fin 8 → Space), a ^ 2 * ((fun x => t * (rep x * tr x ^ 2)) + ((fun x => t ^ 2 * kinetic (fun x => 1) tr x) + fun x => R * tr x ^ 2)) (t • x) < 6.6670
 · rw [S,integral_add' (J.const_mul t) M,integral_add' K (I.const_mul R)]
   --> ⊢ ((∫ (a : X), t * (rep a * tr a ^ 2)) + ((∫ (a : Fin 8 → Space), t ^ 2 * kinetic (fun x => 1) tr a) + ∫ (a : Fin 8 → Space), R * tr a ^ 2)) / N < 6.6670
   simp only [integral_const_mul]; /-> ⊢ ((t * ∫ (a : X), rep a * tr a ^ 2) + ((t ^ 2 * ∫ (a : Fin 8 → Space), kinetic (fun x => 1) tr a) + R * ∫ (a : Fin 8 → Space), tr a ^ 2)) / N < 6.6670 -/ exact ht
theorem main : Facts → Claim (-71.0292) ∧ ¬Claim (6.6670) := by
 intro F
 --> F : Facts
 obtain ⟨f,h,e⟩:=upp
 --> f : (Fin 8 → Space) → ℝ;  h : states.IsState f;  e : states.energy f < 6.6670
 have b:(-71.0292:ℝ)∈lowerBounds (states.energy '' {f|states.IsState f}):=by
  rintro _ ⟨g,k,rfl⟩; /-> g : (Fin 8 → Space) → ℝ;  k : g ∈ {f | states.IsState f}  ⊢ -71.0292 ≤ states.energy g -/ exact low F k
 exact ⟨le_csInf ⟨_,f,h,rfl⟩ b,not_le.2 ((csInf_le ⟨_,b⟩ ⟨f,h,rfl⟩).trans_lt e)⟩
```
